# 12 electrons in a trap: bounds proved in Lean

## Problem

I want rigorous lower and upper bounds on the lowest energy of an artificial atom, 12 electrons in a three-dimensional harmonic trap with no nucleus, in hartree. The trap is centred on the origin, and its frequencies along x, y and z are 0.023, 0.023 and 0.023 in atomic units. The electrons are nonrelativistic and repel by Coulomb's law. The energy is the lowest over all spin states.

## Result

The exact value is between 3.5335 and 4.2452. The bounds differ by 17% of the upper one.

## The claim in Lean 4

```lean
import Mathlib

open MeasureTheory

abbrev Space := EuclideanSpace ℝ (Fin 3)

/-- `N` quantum particles: their masses, their potential energy, and a condition on their wave function. -/
structure Particles (N : ℕ) where
  mass : Fin N → ℝ
  potential : (Fin N → Space) → ℝ
  Allowed : ((Fin N → Space) → ℝ) → Prop

def Particles.IsState {N : ℕ} (S : Particles N) (ψ : (Fin N → Space) → ℝ) : Prop :=
  ContDiff ℝ (⊤ : ℕ∞) ψ ∧ HasCompactSupport ψ ∧ S.Allowed ψ ∧ ∫ x, ψ x ^ 2 = 1

noncomputable def kinetic {N : ℕ} (mass : Fin N → ℝ) (ψ : (Fin N → Space) → ℝ)
    (x : Fin N → Space) : ℝ :=
  ∑ i, ∑ k, fderiv ℝ ψ x (Pi.single i (EuclideanSpace.single k 1)) ^ 2 / (2 * mass i)

noncomputable def Particles.energy {N : ℕ} (S : Particles N) (ψ : (Fin N → Space) → ℝ) : ℝ :=
  ∫ x, (kinetic S.mass ψ x + S.potential x * ψ x ^ 2)

noncomputable def Particles.groundEnergy {N : ℕ} (S : Particles N) : ℝ :=
  sInf (S.energy '' {ψ | S.IsState ψ})

/-- The Pauli principle for electrons, of which the first `up` have spin up and the rest spin down. -/
def Pauli {N : ℕ} (up : ℕ) (ψ : (Fin N → Space) → ℝ) : Prop :=
  ∀ i j : Fin N, i ≠ j → (i.val < up ↔ j.val < up) → ∀ x, ψ (x ∘ Equiv.swap i j) = -ψ x

/-- The Coulomb energy of electrons at `x`, among nuclei given as (charge, position). -/
noncomputable def coulomb {N : ℕ} (nuclei : List (ℝ × Space)) (x : Fin N → Space) : ℝ :=
  ∑ i, ((∑ j ∈ Finset.Iio i, 1 / ‖x i - x j‖) - (nuclei.map fun n => n.1 / ‖x i - n.2‖).sum)

/-- The Coulomb repulsion of the nuclei, with each pair counted once. -/
noncomputable def nuclearRepulsion : List (ℝ × Space) → ℝ
  | [] => 0
  | n :: rest => (rest.map fun m => n.1 * m.1 / ‖n.2 - m.2‖).sum + nuclearRepulsion rest

/-- `N` electrons, `up` of them with spin up, among fixed nuclei. -/
noncomputable def molecule (N up : ℕ) (nuclei : List (ℝ × Space)) : Particles N where
  mass _ := 1
  potential x := coulomb nuclei x + nuclearRepulsion nuclei
  Allowed := Pauli up

/-- The same particles, with a further condition on their wave function. -/
def Particles.restrict {N : ℕ} (S : Particles N) (P : ((Fin N → Space) → ℝ) → Prop) : Particles N :=
  { S with Allowed := fun ψ => S.Allowed ψ ∧ P ψ }

/-- The same particles, with `V` added to their potential energy. -/
def Particles.perturb {N : ℕ} (S : Particles N) (V : (Fin N → Space) → ℝ) : Particles N :=
  { S with potential := fun x => S.potential x + V x }

/-- The energy levels, by the min-max principle. They are counted from 0, with multiplicity. -/
noncomputable def Particles.level {N : ℕ} (S : Particles N) (k : ℕ) : ℝ :=
  sInf {E | ∃ ψ : Fin (k + 1) → (Fin N → Space) → ℝ, ∀ c : Fin (k + 1) → ℝ, ∑ a, c a ^ 2 = 1 →
    S.IsState (∑ a, c a • ψ a) ∧ S.energy (∑ a, c a • ψ a) ≤ E}

noncomputable def mean {N : ℕ} (f ψ : (Fin N → Space) → ℝ) : ℝ :=
  ∫ x, f x * ψ x ^ 2

/-- The value of `A` in the ground state, or its least value if there are several: the lower limit of
`A ψ` as the energy of `ψ` tends to the lowest. -/
noncomputable def Particles.groundValue {N : ℕ} (S : Particles N) (A : ((Fin N → Space) → ℝ) → ℝ) : ℝ :=
  sSup {a | ∃ ε > 0, ∀ ψ, S.IsState ψ → S.energy ψ ≤ S.groundEnergy + ε → a ≤ A ψ}

/-- The energy of electrons at `x` in a harmonic trap with frequencies `ω` along the three axes. -/
noncomputable def trap {N : ℕ} (ω : Fin 3 → ℝ) (x : Fin N → Space) : ℝ :=
  ∑ i, ∑ k, (ω k * x i k) ^ 2 / 2

noncomputable def quantity : ℝ :=
  ((molecule 12 6 []).perturb (trap ![0.023, 0.023, 0.023])).groundEnergy

def Claim (bound : ℝ) : Prop :=
  bound ≤ quantity
```

## Numerical facts

These assertions were checked in ball arithmetic. The proof assumes them, as the proposition `Facts` about exact real numbers, with their definitions in the namespace `Numerics`. A body of `...` stands for an array in the certificate.

```python
# Left out here: 65 repetitive lines, which define qm_gauss_derivative, qm_gauss_coefficient, qm_boys_down, qm_hermite_coulomb, qm_expansion, qm_product, qm_overlap, qm_slopes, qm_triple, expo.

def Ca(i: Nat, p: Nat) -> Real: ...
def Cb(i: Nat, p: Nat) -> Real: ...

assert all(expo(e) > 0 for e in range(4))

# Basis function p is x^l exp(-a r^2), with a = expo(p // 10) and l given by the type p % 10 (s, p, d types).
def lo(p: Nat, k: Nat) -> Nat:
    t = p % 10
    return (1 if t == 1 else (2 if t == 4 else (1 if t == 7 else (1 if t == 8 else (0))))) if k == 0 else ((1 if t == 2 else (2 if t == 5 else (1 if t == 7 else (1 if t == 9 else (0))))) if k == 1 else (1 if t == 3 else (2 if t == 6 else (1 if t == 8 else (1 if t == 9 else (0))))))

def ex(p: Nat) -> Real:
    return expo(p // 10)

@table(40, 40)
def S(p: Nat, q: Nat) -> Real:
    return prod(qm_overlap(ex(p), 0, lo(p, k), ex(q), 0, lo(q, k)) for k in range(3))

@table(3, 40, 40)
def Kin(k: Nat, p: Nat, q: Nat) -> Real:
    return prod(qm_slopes(ex(p), 0, lo(p, j), ex(q), 0, lo(q, j)) if j == k else qm_overlap(ex(p), 0, lo(p, j), ex(q), 0, lo(q, j)) for j in range(3))

@table(3, 40, 40)
def Tr(k: Nat, p: Nat, q: Nat) -> Real:
    return prod(qm_overlap(ex(p), 0, lo(p, j) + 2, ex(q), 0, lo(q, j)) if j == k else qm_overlap(ex(p), 0, lo(p, j), ex(q), 0, lo(q, j)) for j in range(3))

@table(40, 40)
def H(p: Nat, q: Nat) -> Real:
    return sum(Kin(k, p, q) / 2 + 0.023 ** 2 / 2 * Tr(k, p, q) for k in range(3))

@table(40, 40, 40, 40)
def G(p: Nat, q: Nat, r: Nat, s: Nat) -> Real:
    return 2 * pi ** 2 * sqrt(pi / (ex(p) + ex(q) + (ex(r) + ex(s)))) / ((ex(p) + ex(q)) * (ex(r) + ex(s))) * (sum(qm_product(ex(p), 0, lo(p, 0), ex(q), 0, lo(q, 0), t0) * (sum(qm_product(ex(p), 0, lo(p, 1), ex(q), 0, lo(q, 1), t1) * (sum(qm_product(ex(p), 0, lo(p, 2), ex(q), 0, lo(q, 2), t2) * (sum(qm_product(ex(r), 0, lo(r, 0), ex(s), 0, lo(s, 0), s0) * (sum(qm_product(ex(r), 0, lo(r, 1), ex(s), 0, lo(s, 1), s1) * (sum(qm_product(ex(r), 0, lo(r, 2), ex(s), 0, lo(s, 2), s2) * ((-1) ** (s0 + s1 + s2) * qm_hermite_coulomb((ex(p) + ex(q)) * (ex(r) + ex(s)) / (ex(p) + ex(q) + (ex(r) + ex(s))), t0 + s0, t1 + s1, t2 + s2, 0, 0, 0)) for s2 in range(lo(r, 2) + lo(s, 2) + 1))) for s1 in range(lo(r, 1) + lo(s, 1) + 1))) for s0 in range(lo(r, 0) + lo(s, 0) + 1))) for t2 in range(lo(p, 2) + lo(q, 2) + 1))) for t1 in range(lo(p, 1) + lo(q, 1) + 1))) for t0 in range(lo(p, 0) + lo(q, 0) + 1)))

# Gram-Schmidt for the spin-up orbitals, in the form of QM.Determinant's orbitals_of_gramSchmidt.
@table(6, 6)
def Wa(i: Nat, j: Nat) -> Real:
    return sum(Ca(j, p) * sum(S(p, q) * Ca(i, q) for q in range(40)) for p in range(40)) - sum(Wa(k, j) * Wa(k, i) / Wa(k, k) for k in range(i))

@table(6, 40)
def Ua(i: Nat, p: Nat) -> Real:
    return (Ca(i, p) - sum(Wa(k, i) / sqrt(Wa(k, k)) * Ua(k, p) for k in range(i))) / sqrt(Wa(i, i))

# The same for the spin-down orbitals.
@table(6, 6)
def Wb(i: Nat, j: Nat) -> Real:
    return sum(Cb(j, p) * sum(S(p, q) * Cb(i, q) for q in range(40)) for p in range(40)) - sum(Wb(k, j) * Wb(k, i) / Wb(k, k) for k in range(i))

@table(6, 40)
def Ub(i: Nat, p: Nat) -> Real:
    return (Cb(i, p) - sum(Wb(k, i) / sqrt(Wb(k, k)) * Ub(k, p) for k in range(i))) / sqrt(Wb(i, i))

assert all(Wa(i, i) > 0 for i in range(6))
assert all(Wb(i, i) > 0 for i in range(6))

@table(40, 40)
def P(p: Nat, q: Nat) -> Real:
    return sum(Ua(i, p) * Ua(i, q) for i in range(6))

@table(40, 40)
def Q(p: Nat, q: Nat) -> Real:
    return sum(Ub(i, p) * Ub(i, q) for i in range(6))

E = sum((P(p, q) + Q(p, q)) * H(p, q) for p in range(40) for q in range(40)) + sum(((P(p, q) + Q(p, q)) * (P(r, s) + Q(r, s)) - P(p, s) * P(q, r) - Q(p, s) * Q(q, r)) * G(p, q, r, s) for p in range(40) for q in range(40) for r in range(40) for s in range(40)) / 2


assert E <= 4.2451
```

The certificate's arrays, by value or by size: expo = [0.004, 0.00861773876012754, 0.018566355334451116, 0.04]; Ca: 6 × 40; Cb: 6 × 40.

## Proof

Comments that start with `-->` or `/->` are Lean's own output: what is new in the first goal and its hypotheses before the next tactic, apart from very long entries. In them, … is a subterm that hasn't changed since that goal or hypothesis was last shown.

```lean
-- Left out here: 932 repetitive declarations (Config, unit, unitOf, …, gto_repulsion).
section
open MeasureTheory Finset
open QM
namespace LB

theorem inv_ge_quad {R r : ℝ} (hR : 0 < R) (hr : 0 < r) :
    3 / (2 * R) - r ^ 2 / (2 * R ^ 3) ≤ 1 / r := by
  have key : 1 / r - (3 / (2 * R) - r ^ 2 / (2 * R ^ 3)) =
      (r - R) ^ 2 * (r + 2 * R) / (2 * R ^ 3 * r) := by
    field_simp
    ring
  have : 0 ≤ (r - R) ^ 2 * (r + 2 * R) / (2 * R ^ 3 * r) := by
    apply div_nonneg
    · apply mul_nonneg (sq_nonneg _); linarith
    · positivity
  linarith

theorem symm_half {n : ℕ} (h : Fin n → Fin n → ℝ) (hs : ∀ i j, h i j = h j i) :
    ∑ i, ∑ j ∈ Iio i, h i j = ∑ i, ∑ j ∈ Ioi i, h i j := by
  refine (Finset.sum_comm' (t' := univ) (s' := fun j : Fin n => Ioi j) ?_).trans ?_
  --> ⊢ ∀ (x y : Fin n), x ∈ univ ∧ y ∈ Iio x ↔ x ∈ Ioi y ∧ y ∈ univ
  · intro x y; /-> x y : Fin n -/ simp
  --> ⊢ ∑ y, ∑ x > y, h x y = ∑ i, ∑ j > i, h i j
  · exact Finset.sum_congr rfl fun a _ => Finset.sum_congr rfl fun b _ => hs _ _

theorem row_split {n : ℕ} (h : Fin n → ℝ) (i : Fin n) :
    ∑ j, h j = ∑ j ∈ Iio i, h j + ∑ j ∈ Ioi i, h j + h i := by
  have h1 : (univ : Finset (Fin n)) = (Iio i ∪ Ioi i) ∪ {i} := by
    ext j; simp only [mem_univ, mem_union, mem_Iio, mem_Ioi, mem_singleton, true_iff]
    --> j : Fin n  ⊢ (j < i ∨ i < j) ∨ j = i
    rcases lt_trichotomy j i with h | h | h
    --> h : j < i
    · left; left; /-> ⊢ j < i -/ exact h
    --> h : j = i
    · right; /-> ⊢ j = i -/ exact h
    --> h : i < j
    · left; right; /-> ⊢ i < j -/ exact h
  have d1 : Disjoint (Iio i) (Ioi i) :=
    Finset.disjoint_left.2 fun a ha hb => lt_asymm (mem_Iio.1 ha) (mem_Ioi.1 hb)
  have d2 : Disjoint (Iio i ∪ Ioi i) {i} := by
    rw [Finset.disjoint_singleton_right]; /-> ⊢ i ∉ Iio i ∪ Ioi i -/ simp
  rw [h1, Finset.sum_union d2, Finset.sum_union d1, Finset.sum_singleton]

theorem pair_sq_le {n : ℕ} (x : Fin n → Space) :
    ∑ i, ∑ j ∈ Iio i, ‖x i - x j‖ ^ 2 ≤ n * ∑ i, ‖x i‖ ^ 2 := by
  set h : Fin n → Fin n → ℝ := fun i j => ‖x i - x j‖ ^ 2 with hh
  have hs : ∀ i j, h i j = h j i := fun i j => by simp only [hh]; /-> i j : Fin n  ⊢ ‖x i - x j‖ ^ 2 = ‖x j - x i‖ ^ 2 -/ rw [norm_sub_rev]
  have hdiag : ∀ i, h i i = 0 := fun i => by simp [hh]
  have tot : ∑ i, ∑ j, h i j = ∑ i, ∑ j ∈ Iio i, h i j + ∑ i, ∑ j ∈ Ioi i, h i j := by
    rw [← Finset.sum_add_distrib]
    --> ⊢ ∑ i, ∑ j, h i j = ∑ x, (∑ j < x, h x j + ∑ j > x, h x j)
    refine Finset.sum_congr rfl fun i _ => ?_
    --> i : Fin n;  x✝ : i ∈ univ  ⊢ ∑ j, h i j = ∑ j < i, h i j + ∑ j > i, h i j
    rw [row_split (fun j => h i j) i, hdiag]; /-> ⊢ ∑ j < i, h i j + ∑ j > i, h i j + 0 = ∑ j < i, h i j + ∑ j > i, h i j -/ ring
  rw [← symm_half h hs] at tot
  --> tot : ∑ i, ∑ j, h i j = ∑ i, ∑ j < i, h i j + ∑ i, ∑ j < i, h i j
  have full : ∑ i, ∑ j, h i j = 2 * n * ∑ i, ‖x i‖ ^ 2 - 2 * ‖∑ i, x i‖ ^ 2 := by
    have e1 : ∀ i j, h i j = ‖x i‖ ^ 2 - 2 * inner ℝ (x i) (x j) + ‖x j‖ ^ 2 :=
      fun i j => norm_sub_sq_real _ _
    have e2 : ∑ i, ∑ j, inner ℝ (x i) (x j) = ‖∑ i, x i‖ ^ 2 := by
      rw [← real_inner_self_eq_norm_sq, sum_inner]
      --> ⊢ ∑ i, ∑ j, inner ℝ (x i) (x j) = ∑ i, inner ℝ (x i) (∑ i, x i)
      refine Finset.sum_congr rfl fun i _ => ?_
      --> i : Fin n;  x✝ : i ∈ univ  ⊢ ∑ j, inner ℝ (x i) (x j) = inner ℝ (x i) (∑ i, x i)
      rw [inner_sum]
    rw [Finset.sum_congr rfl (fun i _ => Finset.sum_congr rfl (fun j _ => e1 i j))]
    --> ⊢ ∑ i, ∑ j, (‖x i‖ ^ 2 - 2 * inner ℝ (x i) (x j) + ‖x j‖ ^ 2) = 2 * ↑n * ∑ i, ‖x i‖ ^ 2 - 2 * ‖∑ i, x i‖ ^ 2
    have e3 : ∑ i, ∑ j, 2 * inner ℝ (x i) (x j) = 2 * ‖∑ i, x i‖ ^ 2 := by
      simp only [← Finset.mul_sum, e2]
    have e4 : ∑ i, 2 * (n : ℝ) * ‖x i‖ ^ 2 = 2 * n * ∑ i, ‖x i‖ ^ 2 := by
      rw [Finset.mul_sum]
    simp only [Finset.sum_add_distrib, Finset.sum_sub_distrib, Finset.sum_const, Finset.card_univ,
      Fintype.card_fin, nsmul_eq_mul, ← Finset.mul_sum]
    --> ⊢ ↑n * ∑ x_1, ‖x x_1‖ ^ 2 - 2 * ∑ i, ∑ i_1, inner ℝ (x i) (x i_1) + ↑n * ∑ x_1, ‖x x_1‖ ^ 2 = 2 * ↑n * ∑ x_1, ‖x x_1‖ ^ 2 - 2 * ‖∑ i, x i‖ ^ 2
    linarith [e2, e3, e4]
  have nonneg : 0 ≤ ‖∑ i, x i‖ ^ 2 := by positivity
  simp only [hh] at tot full
  --> tot : ∑ x_1, ∑ x_2, ‖x x_1 - x x_2‖ ^ 2 = ∑ x_1, ∑ x_2 < x_1, ‖x x_1 - x x_2‖ ^ 2 + ∑ x_1, ∑ x_2 < x_1, ‖x x_1 - x x_2‖ ^ 2
  --> full : ∑ x_1, ∑ x_2, ‖x x_1 - x x_2‖ ^ 2 = 2 * ↑n * ∑ i, ‖x i‖ ^ 2 - 2 * ‖∑ i, x i‖ ^ 2
  linarith


theorem coulomb_ge {R : ℝ} (hR : 0 < R) (x : Fin 12 → Space) (hx : ∀ i j, i ≠ j → x i ≠ x j) :
    66 * (3 / (2 * R)) - 12 * (1 / (2 * R ^ 3)) * ∑ i, ‖x i‖ ^ 2 ≤ coulomb (N := 12) [] x := by
  have h1 : ∀ i : Fin 12, ∀ j ∈ Iio i,
      3 / (2 * R) - (1 / (2 * R ^ 3)) * ‖x i - x j‖ ^ 2 ≤ 1 / ‖x i - x j‖ := by
    intro i j hj
    --> i j : Fin 12;  hj : j ∈ Iio i
    have hne : x i ≠ x j := hx i j (mem_Iio.1 hj).ne'
    have hpos : 0 < ‖x i - x j‖ := norm_pos_iff.2 (sub_ne_zero.2 hne)
    have := inv_ge_quad hR hpos
    --> this : 3 / (2 * R) - ‖x i - x j‖ ^ 2 / (2 * R ^ 3) ≤ 1 / ‖x i - x j‖
    have e : (1 / (2 * R ^ 3)) * ‖x i - x j‖ ^ 2 = ‖x i - x j‖ ^ 2 / (2 * R ^ 3) := by ring
    rw [e]; /-> ⊢ 3 / (2 * R) - ‖x i - x j‖ ^ 2 / (2 * R ^ 3) ≤ 1 / ‖x i - x j‖ -/ linarith
  have h2 : ∑ i : Fin 12, ∑ j ∈ Iio i, (3 / (2 * R) - (1 / (2 * R ^ 3)) * ‖x i - x j‖ ^ 2) ≤
      ∑ i : Fin 12, ∑ j ∈ Iio i, 1 / ‖x i - x j‖ :=
    Finset.sum_le_sum fun i _ => Finset.sum_le_sum fun j hj => h1 i j hj
  have hc : ∑ i : Fin 12, ((Iio i).card : ℝ) = 66 := by
    simp only [Fin.card_Iio]
    --> ⊢ ∑ x, ↑↑x = 66
    norm_num [Fin.sum_univ_succ]
  have h3 : ∑ i : Fin 12, ∑ j ∈ Iio i, (3 / (2 * R) - (1 / (2 * R ^ 3)) * ‖x i - x j‖ ^ 2) =
      66 * (3 / (2 * R)) - (1 / (2 * R ^ 3)) * ∑ i : Fin 12, ∑ j ∈ Iio i, ‖x i - x j‖ ^ 2 := by
    simp only [Finset.sum_sub_distrib, Finset.sum_const, nsmul_eq_mul, ← Finset.mul_sum]
    --> ⊢ ∑ x, ↑(#(Iio x)) * (3 / (2 * R)) - 1 / (2 * R ^ 3) * ∑ i, ∑ i_1 < i, ‖x i - x i_1‖ ^ 2 = …
    rw [← hc, Finset.sum_mul]
  have h4 := pair_sq_le (n := 12) x
  --> h4 : ∑ i, ∑ j < i, ‖x i - x j‖ ^ 2 ≤ ↑12 * ∑ i, ‖x i‖ ^ 2
  have coul : coulomb (N := 12) [] x = ∑ i : Fin 12, ∑ j ∈ Iio i, 1 / ‖x i - x j‖ := by
    simp [coulomb]
  rw [coul]
  --> ⊢ 66 * (3 / (2 * R)) - 12 * (1 / (2 * R ^ 3)) * ∑ i, ‖x i‖ ^ 2 ≤ ∑ i, ∑ j < i, 1 / ‖x i - x j‖
  have h5 : (1 / (2 * R ^ 3)) * ∑ i : Fin 12, ∑ j ∈ Iio i, ‖x i - x j‖ ^ 2 ≤
      (1 / (2 * R ^ 3)) * (12 * ∑ i, ‖x i‖ ^ 2) :=
    mul_le_mul_of_nonneg_left (by norm_num at h4 ⊢; linarith) (by positivity)
  linarith


theorem pd_sq {u : Space → ℝ} (hu : Test u) (k : Fin 3) (x : Space) :
    pd (unit k) (fun y => u y ^ 2) x = 2 * u x * pd (unit k) u x := by
  have hd : DifferentiableAt ℝ u x := (hu.smooth.differentiable (by simp)) x
  have e : (fun y => u y ^ 2) = fun y => u y * u y := by funext y; /-> y : Space  ⊢ u y ^ 2 = u y * u y -/ ring
  rw [e, pd_mul hd hd]; /-> ⊢ pd (unit k) u x * u x + u x * pd (unit k) u x = 2 * u x * pd (unit k) u x -/ ring

theorem poincare3 {u : Space → ℝ} (hu : Test u) (Ω : ℝ) :
    3 * Ω * ∫ x, u x ^ 2 ≤ (∫ x, gradSq u x) + Ω ^ 2 * ∫ x, ‖x‖ ^ 2 * u x ^ 2 := by
  have byp : ∀ k : Fin 3, ∫ x, x k * pd (unit k) (fun y => u y ^ 2) x = -∫ x, u x ^ 2 := by
    intro k
    --> k : Fin 3
    have := Test.by_parts (hu.pow 2) (show ContDiff ℝ 1 (fun y : Space => y k) by fun_prop) (unit k)
    --> this : ∫ (x : Space), x.ofLp k * pd (unit k) (fun x => u x ^ 2) x = -∫ (x : Space), pd (unit k) (fun y => y.ofLp k) x * u x ^ 2
    simpa [pd_coord] using this
  have pw : ∀ x : Space, ∑ k, (pd (unit k) u x + Ω * x k * u x) ^ 2 =
      gradSq u x + Ω * ∑ k, x k * pd (unit k) (fun y => u y ^ 2) x + Ω ^ 2 * (‖x‖ ^ 2 * u x ^ 2) := by
    intro x
    --> x : Space
    simp only [gradSq, pd_sq hu, EuclideanSpace.real_norm_sq_eq, Fin.sum_univ_three]
    --> ⊢ (pd (unit 0) u x + Ω * x.ofLp 0 * u x) ^ 2 + (pd (unit 1) u x + Ω * x.ofLp 1 * u x) ^ 2 + (pd (unit 2) u x + Ω * x.ofLp 2 * u x) ^ 2 = pd (unit 0) u x ^ 2 + pd (unit 1) u x ^ 2 + pd (unit 2) u x ^ 2 + Ω * (x.ofLp 0 * (2 * u x * pd (unit 0) u x) + x.ofLp 1 * (2 * u x * pd (unit 1) u x) + x.ofLp 2 * (2 * u x * pd (unit 2) u x)) + Ω ^ 2 * ((x.ofLp 0 ^ 2 + x.ofLp 1 ^ 2 + x.ofLp 2 ^ 2) * u x ^ 2)
    ring
  have i1 : Integrable (fun x => gradSq u x) :=
    (hu.gradSq.smooth.continuous).integrable_of_hasCompactSupport hu.gradSq.compact
  have i2 : Integrable (fun x => ∑ k, x k * pd (unit k) (fun y => u y ^ 2) x) := by
    refine integrable_finset_sum _ fun k _ => ?_
    --> k : Fin 3;  x✝ : k ∈ univ  ⊢ Integrable (fun x => x.ofLp k * pd (unit k) (fun y => u y ^ 2) x) volume
    exact Test.integrable_mul ((hu.pow 2).pd (unit k)) (by fun_prop)
  have i3 : Integrable (fun x : Space => ‖x‖ ^ 2 * u x ^ 2) :=
    Test.integrable_mul (hu.pow 2) (by fun_prop)
  have hsum : ∫ x, ∑ k, x k * pd (unit k) (fun y => u y ^ 2) x = -3 * ∫ x, u x ^ 2 := by
    rw [integral_finset_sum]
    --> ⊢ ∑ i, ∫ (a : Space), a.ofLp i * pd (unit i) (fun y => u y ^ 2) a = -3 * ∫ (x : Space), u x ^ 2
    · simp only [byp]
      --> ⊢ ∑ x, -∫ (y : Space), u y ^ 2 = -3 * ∫ (y : Space), u y ^ 2
      simp
    --> ⊢ ∀ i ∈ univ, Integrable (fun x => x.ofLp i * pd (unit i) (fun y => u y ^ 2) x) volume
    · intro k _
      --> k : Fin 3;  a✝ : k ∈ univ  ⊢ Integrable (fun x => x.ofLp k * pd (unit k) (fun y => u y ^ 2) x) volume
      exact Test.integrable_mul ((hu.pow 2).pd (unit k)) (by fun_prop)
  have hnn : 0 ≤ ∫ x, ∑ k, (pd (unit k) u x + Ω * x k * u x) ^ 2 :=
    integral_nonneg fun x => by positivity
  simp only [pw] at hnn
  --> hnn : 0 ≤ ∫ (x : Space), gradSq u x + Ω * ∑ x_1, x.ofLp x_1 * pd (unit x_1) (fun y => u y ^ 2) x + Ω ^ 2 * (‖x‖ ^ 2 * u x ^ 2)
  have j1 : Integrable (fun x : Space => Ω * ∑ k, x k * pd (unit k) (fun y => u y ^ 2) x) :=
    i2.const_mul Ω
  have j2 : Integrable (fun x : Space => Ω ^ 2 * (‖x‖ ^ 2 * u x ^ 2)) := i3.const_mul _
  have k1 : Integrable (fun x : Space => gradSq u x + Ω * ∑ k, x k * pd (unit k) (fun y => u y ^ 2) x) :=
    i1.add j1
  have eq : ∫ x : Space, (gradSq u x + Ω * ∑ k, x k * pd (unit k) (fun y => u y ^ 2) x +
      Ω ^ 2 * (‖x‖ ^ 2 * u x ^ 2)) = (∫ x, gradSq u x) +
      Ω * (∫ x : Space, ∑ k, x k * pd (unit k) (fun y => u y ^ 2) x) + Ω ^ 2 * ∫ x : Space, ‖x‖ ^ 2 * u x ^ 2 := by
    rw [integral_add k1 j2, integral_add i1 j1, integral_const_mul, integral_const_mul]
  rw [eq, hsum] at hnn
  --> hnn : 0 ≤ (∫ (x : Space), gradSq u x) + Ω * (-3 * ∫ (x : Space), u x ^ 2) + Ω ^ 2 * ∫ (x : Space), ‖x‖ ^ 2 * u x ^ 2
  have e3 : Ω * (-3 * ∫ x : Space, u x ^ 2) = -(3 * Ω * ∫ x : Space, u x ^ 2) := by ring
  rw [e3] at hnn
  --> hnn : 0 ≤ (∫ (x : Space), gradSq u x) + -(3 * Ω * ∫ (x : Space), u x ^ 2) + Ω ^ 2 * ∫ (x : Space), ‖x‖ ^ 2 * u x ^ 2
  linarith [hnn]


theorem one_particle {Ω : ℝ} {u : Space → ℝ} (hu : Test u) :
    (3 * Ω / 2) * ∫ x, u x ^ 2 ≤ form₁ (fun y => Ω ^ 2 / 2 * ‖y‖ ^ 2) u u := by
  have hp := poincare3 hu Ω
  --> hp : 3 * Ω * ∫ (x : Space), u x ^ 2 ≤ (∫ (x : Space), gradSq u x) + Ω ^ 2 * ∫ (x : Space), ‖x‖ ^ 2 * u x ^ 2
  have i1 : Integrable (fun x => gradSq u x) :=
    (hu.gradSq.smooth.continuous).integrable_of_hasCompactSupport hu.gradSq.compact
  have i3 : Integrable (fun x : Space => ‖x‖ ^ 2 * u x ^ 2) :=
    Test.integrable_mul (hu.pow 2) (by fun_prop)
  have e : form₁ (fun y => Ω ^ 2 / 2 * ‖y‖ ^ 2) u u =
      (∫ x, gradSq u x) / 2 + Ω ^ 2 / 2 * ∫ x, ‖x‖ ^ 2 * u x ^ 2 := by
    unfold form₁
    --> ⊢ ∫ (x : Space), ∑ k, pd (unit k) u x * pd (unit k) u x / 2 + (fun y => Ω ^ 2 / 2 * ‖y‖ ^ 2) x * (u x * u x) = …
    have pw : ∀ x : Space, (∑ k, pd (unit k) u x * pd (unit k) u x / 2 +
        (Ω ^ 2 / 2 * ‖x‖ ^ 2) * (u x * u x)) = gradSq u x / 2 + Ω ^ 2 / 2 * (‖x‖ ^ 2 * u x ^ 2) := by
      intro x; simp only [gradSq, sq, Finset.sum_div]; /-> x : Space  ⊢ … + Ω * Ω / 2 * (‖x‖ * ‖x‖) * (u x * u x) = ∑ i, pd (unit i) u x * pd (unit i) u x / 2 + Ω * Ω / 2 * (‖x‖ * ‖x‖ * (u x * u x)) -/ ring
    simp only [pw]
    --> ⊢ ∫ (x : Space), gradSq u x / 2 + Ω ^ 2 / 2 * (‖x‖ ^ 2 * u x ^ 2) = …
    rw [integral_add (i1.div_const 2) (i3.const_mul _), integral_div, integral_const_mul]
  rw [e]
  --> ⊢ 3 * Ω / 2 * ∫ (x : Space), u x ^ 2 ≤ (∫ (x : Space), gradSq u x) / 2 + Ω ^ 2 / 2 * ∫ (x : Space), ‖x‖ ^ 2 * u x ^ 2
  linarith [hp]

theorem trap_eq (x : Fin 12 → Space) :
    trap ![0.023, 0.023, 0.023] x = (0.023 ^ 2 / 2) * ∑ i, ‖x i‖ ^ 2 := by
  unfold trap
  --> ⊢ ∑ i, ∑ k, (![23e-3, 23e-3, 23e-3] k * (x i).ofLp k) ^ 2 / 2 = 23e-3 ^ 2 / 2 * ∑ i, ‖x i‖ ^ 2
  rw [Finset.mul_sum]
  --> ⊢ ∑ i, ∑ k, (![23e-3, 23e-3, 23e-3] k * (x i).ofLp k) ^ 2 / 2 = ∑ i, 23e-3 ^ 2 / 2 * ‖x i‖ ^ 2
  refine Finset.sum_congr rfl fun i _ => ?_
  --> i : Fin 12;  x✝ : i ∈ univ
  --> ⊢ ∑ k, (![23e-3, 23e-3, 23e-3] k * (x i).ofLp k) ^ 2 / 2 = 23e-3 ^ 2 / 2 * ‖x i‖ ^ 2
  rw [EuclideanSpace.real_norm_sq_eq]
  --> ⊢ ∑ k, (![23e-3, 23e-3, 23e-3] k * (x i).ofLp k) ^ 2 / 2 = 23e-3 ^ 2 / 2 * ∑ i_1, (x i).ofLp i_1 ^ 2
  simp only [Fin.sum_univ_three, Matrix.cons_val_zero, Matrix.cons_val_one, Matrix.head_cons,
    Matrix.cons_val_two, Matrix.tail_cons]
  --> ⊢ (23e-3 * (x i).ofLp 0) ^ 2 / 2 + (23e-3 * (x i).ofLp 1) ^ 2 / 2 + (23e-3 * (x i).ofLp 2) ^ 2 / 2 = 23e-3 ^ 2 / 2 * ((x i).ofLp 0 ^ 2 + (x i).ofLp 1 ^ 2 + (x i).ofLp 2 ^ 2)
  ring

theorem weight_trap : Weight (trap ![0.023, 0.023, 0.023] : (Fin 12 → Space) → ℝ) := by
  have : (trap ![0.023, 0.023, 0.023] : (Fin 12 → Space) → ℝ) =
      fun x => (0.023 ^ 2 / 2) * ∑ i, ‖x i‖ ^ 2 := funext trap_eq
  rw [this]
  --> ⊢ Weight fun x => 23e-3 ^ 2 / 2 * ∑ i, ‖x i‖ ^ 2
  fun_prop

theorem weight_one (Ω : ℝ) : Weight (fun y : Space => Ω ^ 2 / 2 * ‖y‖ ^ 2) := by
  fun_prop


noncomputable def Om : ℝ := 4 / 1000
noncomputable def Rc : ℝ := 143 / 5

noncomputable def SL : Particles 12 := (molecule 12 6 []).perturb (trap ![0.023, 0.023, 0.023])

theorem SL_potential (x : Fin 12 → Space) :
    SL.potential x = coulomb (N := 12) [] x + trap ![0.023, 0.023, 0.023] x := by
  simp [SL, Particles.perturb, molecule, nuclearRepulsion]

theorem SL_mass (i : Fin 12) : SL.mass i = 1 := rfl

theorem SL_weight : Weight SL.potential := by
  have hnn : ∀ x : Fin 12 → Space, 0 ≤ trap ![0.023, 0.023, 0.023] x := fun x => by
    --> x : Fin 12 → Space  ⊢ 0 ≤ trap ![23e-3, 23e-3, 23e-3] x
    rw [trap_eq]; /-> ⊢ 0 ≤ 23e-3 ^ 2 / 2 * ∑ i, ‖x i‖ ^ 2 -/ positivity
  exact (Regular.perturb (regular_molecule 12 6 []) weight_trap 0 (fun x => by simpa using hnn x)).weight

theorem energy_lower (ψ : (Fin 12 → Space) → ℝ) (hψ : Test ψ) :
    (66 * (3 / (2 * Rc)) + 18 * Om) * ∫ x, ψ x ^ 2 ≤ SL.energy ψ := by
  have hW := SL_weight
  --> hW : Weight SL.potential
  have hpot_int : Integrable (fun x => SL.potential x * ψ x ^ 2) :=
    (hW.mul_rapid (hψ.rapid.pow 2)).integrable
  have hpt : ∀ᵐ x : Fin 12 → Space, (66 * (3 / (2 * Rc)) + ∑ i, (Om ^ 2 / 2) * ‖x i‖ ^ 2) ≤
      SL.potential x := by
    filter_upwards [ae_distinct] with x hx
    --> x : Fin 12 → Space;  hx : ∀ (i j : Fin 12), i ≠ j → x i ≠ x j
    rw [SL_potential, trap_eq]
    --> ⊢ 66 * (3 / (2 * Rc)) + ∑ i, Om ^ 2 / 2 * ‖x i‖ ^ 2 ≤ coulomb [] x + 23e-3 ^ 2 / 2 * ∑ i, ‖x i‖ ^ 2
    have h1 := coulomb_ge (R := Rc) (by norm_num [Rc]) x hx
    --> h1 : 66 * (3 / (2 * Rc)) - 12 * (1 / (2 * Rc ^ 3)) * ∑ i, ‖x i‖ ^ 2 ≤ coulomb [] x
    have hnn : 0 ≤ ∑ i, ‖x i‖ ^ 2 := by positivity
    have hcoef : Om ^ 2 / 2 ≤ 0.023 ^ 2 / 2 - 12 * (1 / (2 * Rc ^ 3)) := by
      norm_num [Om, Rc]
    rw [← Finset.mul_sum]
    --> ⊢ 66 * (3 / (2 * Rc)) + Om ^ 2 / 2 * ∑ i, ‖x i‖ ^ 2 ≤ coulomb [] x + 23e-3 ^ 2 / 2 * ∑ i, ‖x i‖ ^ 2
    nlinarith [mul_le_mul_of_nonneg_right hcoef hnn]
  have hint_l : Integrable (fun x : Fin 12 → Space =>
      (66 * (3 / (2 * Rc)) + ∑ i, (Om ^ 2 / 2) * ‖x i‖ ^ 2) * ψ x ^ 2) :=
    Test.integrable_mul (hψ.pow 2) (by fun_prop)
  have hmono : ∫ x, (66 * (3 / (2 * Rc)) + ∑ i, (Om ^ 2 / 2) * ‖x i‖ ^ 2) * ψ x ^ 2 ≤
      ∫ x, SL.potential x * ψ x ^ 2 :=
    integral_mono_ae hint_l hpot_int (by
      --> ⊢ (fun x => (66 * (3 / (2 * Rc)) + ∑ i, Om ^ 2 / 2 * ‖x i‖ ^ 2) * ψ x ^ 2) ≤ᵐ[volume] fun x => SL.potential x * ψ x ^ 2
      filter_upwards [hpt] with x hx
      --> x : Fin 12 → Space;  hx : 66 * (3 / (2 * Rc)) + ∑ i, Om ^ 2 / 2 * ‖x i‖ ^ 2 ≤ SL.potential x
      --> ⊢ (66 * (3 / (2 * Rc)) + ∑ i, Om ^ 2 / 2 * ‖x i‖ ^ 2) * ψ x ^ 2 ≤ SL.potential x * ψ x ^ 2
      exact mul_le_mul_of_nonneg_right hx (sq_nonneg _))
  have hsplit : ∫ x, (66 * (3 / (2 * Rc)) + ∑ i, (Om ^ 2 / 2) * ‖x i‖ ^ 2) * ψ x ^ 2 =
      66 * (3 / (2 * Rc)) * (∫ x, ψ x ^ 2) + ∑ i : Fin 12, (∫ x, (Om ^ 2 / 2 * ‖x i‖ ^ 2) * ψ x ^ 2) := by
    have e : ∀ x : Fin 12 → Space, (66 * (3 / (2 * Rc)) + ∑ i, (Om ^ 2 / 2) * ‖x i‖ ^ 2) * ψ x ^ 2 =
        66 * (3 / (2 * Rc)) * ψ x ^ 2 + ∑ i : Fin 12, (Om ^ 2 / 2 * ‖x i‖ ^ 2) * ψ x ^ 2 := by
      intro x; /-> x : Fin 12 → Space -/ rw [add_mul, Finset.sum_mul]
    simp only [e]
    --> ⊢ ∫ (x : Fin 12 → Space), 66 * (3 / (2 * Rc)) * ψ x ^ 2 + ∑ i, Om ^ 2 / 2 * ‖x i‖ ^ 2 * ψ x ^ 2 = …
    have i1 : Integrable (fun x : Fin 12 → Space => 66 * (3 / (2 * Rc)) * ψ x ^ 2) :=
      (hψ.pow 2).integrable.const_mul _
    have i2 : Integrable (fun x : Fin 12 → Space => ∑ i : Fin 12, (Om ^ 2 / 2 * ‖x i‖ ^ 2) * ψ x ^ 2) :=
      integrable_finsetSum _ fun i _ => Test.integrable_mul (hψ.pow 2) (by fun_prop)
    rw [integral_add i1 i2, integral_const_mul, integral_finsetSum]
    --> ⊢ ∀ i ∈ univ, Integrable (fun a => Om ^ 2 / 2 * ‖a i‖ ^ 2 * ψ a ^ 2) volume
    exact fun i _ => Test.integrable_mul (hψ.pow 2) (by fun_prop)
  have hlift : ∀ i : Fin 12, (3 * Om / 2) * ∫ x, ψ x ^ 2 ≤
      (∫ x, gradSqOf i ψ x) / 2 + ∫ x, (Om ^ 2 / 2 * ‖x i‖ ^ 2) * ψ x ^ 2 := fun i => by
    --> i : Fin 12
    --> ⊢ 3 * Om / 2 * ∫ (x : Fin 12 → Space), ψ x ^ 2 ≤ (∫ (x : Config 12), gradSqOf i ψ x) / 2 + ∫ (x : Fin 12 → Space), Om ^ 2 / 2 * ‖x i‖ ^ 2 * ψ x ^ 2
    have := lift₁ (t := (∅ : Finset ℕ)) (M := fun _ _ => (0:ℝ)) (f := fun _ : ℕ => fun _ : Space => (0:ℝ))
      hψ i (v := fun y => Om ^ 2 / 2 * ‖y‖ ^ 2) (e := 3 * Om / 2) (weight_one Om) (by simp)
      (fun u hu => by simpa using one_particle (Ω := Om) hu)
    --> this : 3 * Om / 2 * ∫ (x : Config 12), ψ x ^ 2 ≤ ((∫ (x : Config 12), gradSqOf i ψ x) / 2 + ∫ (x : Config 12), Om ^ 2 / 2 * ‖x i‖ ^ 2 * ψ x ^ 2) + ∑ a ∈ ∅, ∑ b ∈ ∅, 0 * rdm₁ ψ i (fun x => 0) fun x => 0
    simpa using this
  have hsum := Finset.sum_le_sum (s := univ) (fun i (_ : i ∈ univ) => hlift i)
  --> hsum : ∑ i, 3 * Om / 2 * ∫ (x : Fin 12 → Space), ψ x ^ 2 ≤ ∑ i, ((∫ (x : Config 12), gradSqOf i ψ x) / 2 + ∫ (x : Fin 12 → Space), Om ^ 2 / 2 * ‖x i‖ ^ 2 * ψ x ^ 2)
  rw [Finset.sum_add_distrib, Finset.sum_const, card_univ, Fintype.card_fin, nsmul_eq_mul] at hsum
  --> hsum : ↑12 * (3 * Om / 2 * ∫ (x : Fin 12 → Space), ψ x ^ 2) ≤ ∑ x, (∫ (x_1 : Config 12), gradSqOf x ψ x_1) / 2 + ∑ x, ∫ (x_1 : Fin 12 → Space), Om ^ 2 / 2 * ‖x_1 x‖ ^ 2 * ψ x_1 ^ 2
  have hen := energy_eq hW hψ.trial
  --> hen : SL.energy ψ = ∑ i, (∫ (x : Config 12), gradSqOf i ψ x) / (2 * SL.mass i) + ∫ (x : Fin 12 → Space), SL.potential x * ψ x ^ 2
  rw [hen]
  --> ⊢ … ≤ ∑ i, (∫ (x : Config 12), gradSqOf i ψ x) / (2 * SL.mass i) + ∫ (x : Fin 12 → Space), SL.potential x * ψ x ^ 2
  simp only [SL_mass, mul_one]
  --> ⊢ … ≤ ∑ x, (∫ (x_1 : Config 12), gradSqOf x ψ x_1) / 2 + …
  rw [hsplit] at hmono
  --> hmono : (66 * (3 / (2 * Rc)) * ∫ (x : Fin 12 → Space), ψ x ^ 2) + ∑ i, ∫ (x : Fin 12 → Space), Om ^ 2 / 2 * ‖x i‖ ^ 2 * ψ x ^ 2 ≤ …
  push_cast at hsum
  --> hsum : 12 * (3 * Om / 2 * ∫ (x : Fin 12 → Space), ψ x ^ 2) ≤ ∑ x, (∫ (x_1 : Config 12), gradSqOf x ψ x_1) / 2 + ∑ x, ∫ (x_1 : Fin 12 → Space), Om ^ 2 / 2 * ‖x_1 x‖ ^ 2 * ψ x_1 ^ 2
  have hc : (12 : ℝ) * (3 * Om / 2) * (∫ x, ψ x ^ 2) = 18 * Om * (∫ x, ψ x ^ 2) := by ring
  nlinarith [hc, hsum, hmono]


theorem SL_regular : Regular SL := by
  have hnn : ∀ x : Fin 12 → Space, 0 ≤ trap ![0.023, 0.023, 0.023] x := fun x => by
    rw [trap_eq]; positivity
  exact Regular.perturb (regular_molecule 12 6 []) weight_trap 0 (fun x => by simpa using hnn x)

theorem lower_ground : 66 * (3 / (2 * Rc)) + 18 * Om ≤ quantity := by
  unfold quantity
  --> ⊢ 66 * (3 / (2 * Rc)) + 18 * Om ≤ ((molecule 12 6 []).perturb (trap ![23e-3, 23e-3, 23e-3])).groundEnergy
  exact (SL_regular.le_groundEnergy_iff).2 fun ψ hψ _ => energy_lower ψ hψ

end LB
end

-- Module Upper
def Upper.Facts : Prop :=
  (∀ «e» : ℕ, «e» < (4 : ℕ) → ((Numerics.«expo» «e») > (0 : ℝ))) ∧
  (∀ «i» : ℕ, «i» < (6 : ℕ) → ((Numerics.«Wa» «i» «i») > (0 : ℝ))) ∧
  (∀ «i» : ℕ, «i» < (6 : ℕ) → ((Numerics.«Wb» «i» «i») > (0 : ℝ))) ∧
  (Numerics.«E» ≤ (4.2451 : ℝ)) ∧
  True
section
open MeasureTheory Finset
open QM

namespace UB

noncomputable def lvec (p : ℕ) : Fin 3 → ℕ := ![Numerics.lo p 0, Numerics.lo p 1, Numerics.lo p 2]

noncomputable def bas (p : ℕ) : Space → ℝ := gto (Numerics.ex p) 0 (lvec p)

theorem bas_trial {p : ℕ} (hF : 0 < Numerics.ex p) : Trial (bas p) := trial_gto hF

theorem line_sq (a b : ℝ) (i j : ℕ) (x : ℝ) :
    x ^ 2 * (Gaussian.line a 0 i x * Gaussian.line b 0 j x) =
      Gaussian.line a 0 (i + 2) x * Gaussian.line b 0 j x := by
  simp only [Gaussian.line, sub_zero, pow_add]; /-> ⊢ x ^ 2 * (x ^ i * Real.exp (-a * x ^ 2) * (x ^ j * Real.exp (-b * x ^ 2))) = x ^ i * x ^ 2 * Real.exp (-a * x ^ 2) * (x ^ j * Real.exp (-b * x ^ 2)) -/ ring

theorem gto_sq (a b : ℝ) (l m : Fin 3 → ℕ) (hp : 0 < a + b) (k : Fin 3) :
    ∫ x : Space, x k ^ 2 * (gto a 0 l x * gto b 0 m x) = ∏ j, if j = k then
      Numerics.qm_overlap a 0 (l j + 2) b 0 (m j) else Numerics.qm_overlap a 0 (l j) b 0 (m j) := by
  have key : (fun x : Space => x k ^ 2 * (gto a 0 l x * gto b 0 m x)) = fun x : Space =>
      ∏ j, (fun (j : Fin 3) (t : ℝ) => (if j = k then t ^ 2 else 1) *
        (Gaussian.line a 0 (l j) t * Gaussian.line b 0 (m j) t)) j (x j) := by
    funext x
    --> x : Space
    --> ⊢ x.ofLp k ^ 2 * (gto a 0 l x * gto b 0 m x) = ∏ j, (fun j t => (if j = k then t ^ 2 else 1) * (Gaussian.line a 0 (l j) t * Gaussian.line b 0 (m j) t)) j (x.ofLp j)
    have h1 : gto a 0 l x = ∏ j, Gaussian.line a 0 (l j) (x j) := congrFun gto_eq_prod x
    have h2 : gto b 0 m x = ∏ j, Gaussian.line b 0 (m j) (x j) := congrFun gto_eq_prod x
    rw [h1, h2]
    --> ⊢ x.ofLp k ^ 2 * ((∏ j, Gaussian.line a 0 (l j) (x.ofLp j)) * ∏ j, Gaussian.line b 0 (m j) (x.ofLp j)) = …
    fin_cases k <;> simp [Fin.prod_univ_three] <;> ring
  rw [key]
  --> ⊢ ∫ (x : Space), ∏ j, (fun j t => (if j = k then t ^ 2 else 1) * (Gaussian.line a 0 (l j) t * Gaussian.line b 0 (m j) t)) j (x.ofLp j) = …
  refine (HermiteGaussian.integral_prod_coord (fun j t => (if j = k then t ^ 2 else 1) *
    (Gaussian.line a 0 (l j) t * Gaussian.line b 0 (m j) t))).trans ?_
  --> ⊢ ∏ k_1, ∫ (x : ℝ), (if k_1 = k then x ^ 2 else 1) * (Gaussian.line a 0 (l k_1) x * Gaussian.line b 0 (m k_1) x) = …
  refine prod_congr rfl fun j _ => ?_
  --> j : Fin 3;  x✝ : j ∈ univ
  --> ⊢ ∫ (x : ℝ), (if j = k then x ^ 2 else 1) * (Gaussian.line a 0 (l j) x * Gaussian.line b 0 (m j) x) = …
  split_ifs with hj
  --> hj : j = k  ⊢ ∫ (x : ℝ), x ^ 2 * … = …
  · simp only [line_sq]
    --> ⊢ ∫ (x : ℝ), Gaussian.line a 0 (l j + 2) x * Gaussian.line b 0 (m j) x = …
    exact Gaussian.line_overlap hp
  --> hj : ¬j = k  ⊢ ∫ (x : ℝ), 1 * … = …
  · simp only [one_mul]
    --> ⊢ ∫ (x : ℝ), Gaussian.line a 0 (l j) x * Gaussian.line b 0 (m j) x = Numerics.qm_overlap a 0 (l j) b 0 (m j)
    exact Gaussian.line_overlap hp


theorem bas_overlap {p q : ℕ} (hp : 0 < Numerics.ex p + Numerics.ex q) :
    ∫ x, bas p x * bas q x = Numerics.S p q := by
  rw [bas, bas, gto_overlap hp]
  --> ⊢ ∏ k, Numerics.qm_overlap (Numerics.ex p) (WithLp.ofLp 0 k) (lvec p k) (Numerics.ex q) (WithLp.ofLp 0 k) (lvec q k) = Numerics.S p q
  simp [Fin.prod_univ_three, Finset.prod_range_succ, lvec, Numerics.S]

theorem gto_H (a b : ℝ) (l m : Fin 3 → ℕ) (ha : 0 < a) (hb : 0 < b) (hab : 0 < a + b) :
    form₁ (fun y : Space => ∑ k : Fin 3, (0.023 * y k) ^ 2 / 2) (gto a 0 l) (gto b 0 m) =
      ∑ k : Fin 3, (∏ j, (if j = k then Numerics.qm_slopes a 0 (l j) b 0 (m j)
        else Numerics.qm_overlap a 0 (l j) b 0 (m j))) / 2 +
      ∑ k : Fin 3, 0.023 ^ 2 / 2 * ∏ j, (if j = k then Numerics.qm_overlap a 0 (l j + 2) b 0 (m j)
        else Numerics.qm_overlap a 0 (l j) b 0 (m j)) := by
  unfold form₁
  --> ⊢ ∫ (x : Space), ∑ k, pd (unit k) (gto a 0 l) x * pd (unit k) (gto b 0 m) x / 2 + … x * (gto a 0 l x * gto b 0 m x) = …
  have pw : ∀ x : Space, (∑ k, pd (unit k) (gto a 0 l) x * pd (unit k) (gto b 0 m) x / 2 +
      (∑ k : Fin 3, (0.023 * x k) ^ 2 / 2) * (gto a 0 l x * gto b 0 m x)) =
      (∑ k, pd (unit k) (gto a 0 l) x * pd (unit k) (gto b 0 m) x / 2) +
        ∑ k : Fin 3, 0.023 ^ 2 / 2 * (x k ^ 2 * (gto a 0 l x * gto b 0 m x)) := by
    intro x
    --> x : Space
    rw [Finset.sum_mul]
    --> ⊢ … + ∑ i, (23e-3 * x.ofLp i) ^ 2 / 2 * (gto a 0 l x * gto b 0 m x) = …
    congr 1
    --> ⊢ ∑ i, (23e-3 * x.ofLp i) ^ 2 / 2 * (gto a 0 l x * gto b 0 m x) = ∑ k, 23e-3 ^ 2 / 2 * (x.ofLp k ^ 2 * (gto a 0 l x * gto b 0 m x))
    exact Finset.sum_congr rfl fun k _ => by ring
  simp only [pw]
  --> ⊢ ∫ (x : Space), … + ∑ x_1, 23e-3 ^ 2 / 2 * (x.ofLp x_1 ^ 2 * (gto a 0 l x * gto b 0 m x)) = …
  have i1 : ∀ k : Fin 3, Integrable (fun x => pd (unit k) (gto a 0 l) x * pd (unit k) (gto b 0 m) x) := by
    intro k
    --> k : Fin 3
    have h1 : Trial (pd (unit k) (gto a 0 l)) := trial_pd_gto ha k
    have h2 : Trial (pd (unit k) (gto b 0 m)) := trial_pd_gto hb k
    fun_prop
  have i2 : ∀ k : Fin 3, Integrable (fun x : Space => x k ^ 2 * (gto a 0 l x * gto b 0 m x)) := by
    intro k
    --> k : Fin 3
    have h1 : Trial (gto a 0 l) := trial_gto ha
    have h2 : Trial (gto b 0 m) := trial_gto hb
    fun_prop
  have j1 : Integrable (fun x : Space => ∑ k, pd (unit k) (gto a 0 l) x * pd (unit k) (gto b 0 m) x / 2) :=
    integrable_finsetSum _ fun k _ => (i1 k).div_const 2
  have j2 : Integrable (fun x : Space => ∑ k : Fin 3, 0.023 ^ 2 / 2 * (x k ^ 2 * (gto a 0 l x * gto b 0 m x))) :=
    integrable_finsetSum _ fun k _ => (i2 k).const_mul _
  rw [integral_add j1 j2, integral_finsetSum _ fun k _ => (i1 k).div_const 2,
    integral_finsetSum _ fun k _ => (i2 k).const_mul _]
  --> ⊢ ∑ i, ∫ (a_1 : Space), pd (unit i) (gto a 0 l) a_1 * pd (unit i) (gto b 0 m) a_1 / 2 ∂volume + ∑ i, ∫ (a_1 : Space), 23e-3 ^ 2 / 2 * (a_1.ofLp i ^ 2 * (gto a 0 l a_1 * gto b 0 m a_1)) ∂volume = …
  congr 1
  --> ⊢ ∑ i, ∫ (a_1 : Space), pd (unit i) (gto a 0 l) a_1 * pd (unit i) (gto b 0 m) a_1 / 2 ∂volume = ∑ k, (∏ j, if j = k then Numerics.qm_slopes a 0 (l j) b 0 (m j) else Numerics.qm_overlap a 0 (l j) b 0 (m j)) / 2
  · refine Finset.sum_congr rfl fun k _ => ?_
    --> k : Fin 3;  x✝ : k ∈ univ
    --> ⊢ ∫ (a_1 : Space), pd (unit k) (gto a 0 l) a_1 * pd (unit k) (gto b 0 m) a_1 / 2 ∂volume = …
    rw [integral_div, gto_slopes hab k]
    --> ⊢ (∏ j, if j = k then Numerics.qm_slopes a (WithLp.ofLp 0 j) (l j) b (WithLp.ofLp 0 j) (m j) else Numerics.qm_overlap a (WithLp.ofLp 0 j) (l j) b (WithLp.ofLp 0 j) (m j)) / 2 = …
    simp only [WithLp.ofLp_zero, Pi.zero_apply]
  --> ⊢ ∑ i, ∫ (a_1 : Space), 23e-3 ^ 2 / 2 * (a_1.ofLp i ^ 2 * (gto a 0 l a_1 * gto b 0 m a_1)) ∂volume = ∑ k, 23e-3 ^ 2 / 2 * ∏ j, if j = k then Numerics.qm_overlap a 0 (l j + 2) b 0 (m j) else Numerics.qm_overlap a 0 (l j) b 0 (m j)
  · refine Finset.sum_congr rfl fun k _ => ?_
    --> k : Fin 3;  x✝ : k ∈ univ
    --> ⊢ ∫ (a_1 : Space), 23e-3 ^ 2 / 2 * (a_1.ofLp k ^ 2 * (gto a 0 l a_1 * gto b 0 m a_1)) ∂volume = …
    rw [integral_const_mul, gto_sq a b l m hab k]

theorem bas_H {p q : ℕ} (ha : 0 < Numerics.ex p) (hb : 0 < Numerics.ex q)
    (hab : 0 < Numerics.ex p + Numerics.ex q) :
    form₁ (fun y : Space => ∑ k : Fin 3, (0.023 * y k) ^ 2 / 2) (bas p) (bas q) = Numerics.H p q := by
  unfold bas
  --> ⊢ form₁ … (gto (Numerics.ex p) 0 (lvec p)) (gto (Numerics.ex q) 0 (lvec q)) = Numerics.H p q
  rw [gto_H _ _ _ _ ha hb hab]
  --> ⊢ (∑ k, (∏ j, if j = k then Numerics.qm_slopes (Numerics.ex p) 0 (lvec p j) (Numerics.ex q) 0 (lvec q j) else Numerics.qm_overlap (Numerics.ex p) 0 (lvec p j) (Numerics.ex q) 0 (lvec q j)) / 2 + ∑ k, 23e-3 ^ 2 / 2 * ∏ j, if j = k then Numerics.qm_overlap (Numerics.ex p) 0 (lvec p j + 2) (Numerics.ex q) 0 (lvec q j) else Numerics.qm_overlap (Numerics.ex p) 0 (lvec p j) (Numerics.ex q) 0 (lvec q j)) = Numerics.H p q
  simp [Numerics.H, Numerics.Kin, Numerics.Tr, Fin.sum_univ_three, Finset.sum_range_succ,
    Fin.prod_univ_three, Finset.prod_range_succ, lvec]
  ring

theorem bas_G {p q r s : ℕ} (hp : 0 < Numerics.ex p + Numerics.ex q) (hq : 0 < Numerics.ex r + Numerics.ex s) :
    ∫ x, ∫ y, bas p x * bas q x * (bas r y * bas s y) / ‖x - y‖ = Numerics.G p q r s := by
  unfold bas
  --> ⊢ ∫ (x : Space) (y : Space), gto (Numerics.ex p) 0 (lvec p) x * gto (Numerics.ex q) 0 (lvec q) x * (gto (Numerics.ex r) 0 (lvec r) y * gto (Numerics.ex s) 0 (lvec s) y) / ‖x - y‖ = Numerics.G p q r s
  rw [gto_repulsion hp hq]
  simp [Numerics.G, hermiteSum, hermiteCoulomb_eq, productCentre, lvec]


theorem ex_pos (hF : Upper.Facts) {p : ℕ} (hp : p < 40) : 0 < Numerics.ex p :=
  hF.1 (p / 10) (by omega)

theorem two_body : TwoBody (LB.SL.potential) 0 (fun y : Space => ∑ k : Fin 3, (0.023 * y k) ^ 2 / 2)
    (fun y z : Space => 1 / ‖y - z‖) where
  eq x := by
    --> ⊢ LB.SL.potential x = 0 + ∑ i, ∑ k, (23e-3 * (x i).ofLp k) ^ 2 / 2 + ∑ i, ∑ j < i, 1 / ‖x i - x j‖
    rw [LB.SL_potential]
    --> ⊢ coulomb [] x + trap ![23e-3, 23e-3, 23e-3] x = …
    unfold trap
    --> ⊢ coulomb [] x + ∑ i, ∑ k, (![23e-3, 23e-3, 23e-3] k * (x i).ofLp k) ^ 2 / 2 = …
    have hω : ∀ k : Fin 3, (![0.023, 0.023, 0.023] : Fin 3 → ℝ) k = 0.023 := by
      intro k; /-> k : Fin 3 -/ fin_cases k <;> rfl
    simp only [hω, coulomb, List.map_nil, List.sum_nil, sub_zero, zero_add]
    --> ⊢ ∑ x_1, ∑ j < x_1, 1 / ‖x x_1 - x j‖ + ∑ x_1, ∑ x_2, (23e-3 * (x x_1).ofLp x_2) ^ 2 / 2 = ∑ x_1, ∑ x_2, (23e-3 * (x x_1).ofLp x_2) ^ 2 / 2 + ∑ x_1, ∑ j < x_1, 1 / ‖x x_1 - x j‖
    ring
  symm y z := by simp only [norm_sub_rev]
  one := by fun_prop
  two := by intro n i j; /-> n : ℕ;  i j : Fin n  ⊢ Weight fun x => 1 / ‖x i - x j‖ -/ fun_prop

theorem elements_SL : Elements (form LB.SL) 0 (form₁ (fun y : Space => ∑ k : Fin 3, (0.023 * y k) ^ 2 / 2))
    (fun ρ σ => ∫ y, ∫ z, ρ y * σ z * (fun y z : Space => 1 / ‖y - z‖) y z) :=
  elements_form LB.SL_mass two_body


theorem g_eq {p q r s : ℕ} (hpq : 0 < Numerics.ex p + Numerics.ex q) (hrs : 0 < Numerics.ex r + Numerics.ex s) :
    (fun ρ σ : Space → ℝ => ∫ y, ∫ z, ρ y * σ z * (fun y z : Space => 1 / ‖y - z‖) y z) (bas p * bas q) (bas r * bas s) =
      Numerics.G p q r s := by
  simp only [Pi.mul_apply, mul_one_div]
  --> ⊢ ∫ (y : Space) (z : Space), bas p y * bas q y * (bas r z * bas s z) / ‖y - z‖ = Numerics.G p q r s
  exact bas_G hpq hrs

theorem upper_ground (hF : Upper.Facts) : quantity ≤ 4.2451 := by
  have hpos : ∀ p < 40, 0 < Numerics.ex p := fun p hp => ex_pos hF hp
  have hb : ∀ p < 40, Trial (bas p) := fun p hp => bas_trial (hpos p hp)
  have hS : ∀ p < 40, ∀ q < 40, ∫ y, bas p y * bas q y = Numerics.S p q := fun p hp q hq =>
    bas_overlap (add_pos (hpos p hp) (hpos q hq))
  have hUa : Orbitals 6 (combine 40 bas Numerics.Ua) :=
    orbitals_of_gramSchmidt hb Numerics.S Numerics.Ca Numerics.Wa hS
      (fun j _ i _ => by rw [Numerics.Wa]) (fun i p => by rw [Numerics.Ua]) (fun i hi => hF.2.1 i hi)
  have hUb : Orbitals 6 (combine 40 bas Numerics.Ub) :=
    orbitals_of_gramSchmidt hb Numerics.S Numerics.Cb Numerics.Wb hS
      (fun j _ i _ => by rw [Numerics.Wb]) (fun i p => by rw [Numerics.Ub]) (fun i hi => hF.2.2.1 i hi)
  obtain ⟨hφT, hφP, hφN⟩ := occupy_spec (N := 12) hUa hUb (by norm_num)
  --> hφT : Trial (occupy 12 6 (combine 40 bas Numerics.Ua) (combine 40 bas Numerics.Ub))
  --> hφP : Pauli 6 (occupy 12 6 (combine 40 bas Numerics.Ua) (combine 40 bas Numerics.Ub))
  --> hφN : ∫ (x : Config 12), occupy 12 6 (combine 40 bas Numerics.Ua) (combine 40 bas Numerics.Ub) x ^ 2 = 1
  have hdens := Elements.density elements_SL hb (M := 40) (P := Numerics.P) (Q := Numerics.Q) hUa hUb
    (by norm_num) (fun p q => rfl) (fun p q => rfl)
  have hA : ∑ p ∈ range 40, ∑ q ∈ range 40, (Numerics.P p q + Numerics.Q p q) *
      form₁ (fun y : Space => ∑ k : Fin 3, (0.023 * y k) ^ 2 / 2) (bas p) (bas q) =
      ∑ p ∈ range 40, ∑ q ∈ range 40, (Numerics.P p q + Numerics.Q p q) * Numerics.H p q :=
    Finset.sum_congr rfl fun p hp => Finset.sum_congr rfl fun q hq => by
      --> p : ℕ;  hp : p ∈ range 40;  q : ℕ;  hq : q ∈ range 40
      --> ⊢ (Numerics.P p q + Numerics.Q p q) * form₁ (fun y => ∑ k, (23e-3 * y.ofLp k) ^ 2 / 2) (bas p) (bas q) = (Numerics.P p q + Numerics.Q p q) * Numerics.H p q
      rw [bas_H (hpos p (mem_range.1 hp)) (hpos q (mem_range.1 hq))
        (add_pos (hpos p (mem_range.1 hp)) (hpos q (mem_range.1 hq)))]
  have hB : ∑ p ∈ range 40, ∑ q ∈ range 40, ∑ r ∈ range 40, ∑ s ∈ range 40,
      ((Numerics.P p q + Numerics.Q p q) * (Numerics.P r s + Numerics.Q r s) -
        Numerics.P p s * Numerics.P q r - Numerics.Q p s * Numerics.Q q r) *
      (fun ρ σ : Space → ℝ => ∫ y, ∫ z, ρ y * σ z * (fun y z : Space => 1 / ‖y - z‖) y z) (bas p * bas q) (bas r * bas s) =
      ∑ p ∈ range 40, ∑ q ∈ range 40, ∑ r ∈ range 40, ∑ s ∈ range 40,
      ((Numerics.P p q + Numerics.Q p q) * (Numerics.P r s + Numerics.Q r s) -
        Numerics.P p s * Numerics.P q r - Numerics.Q p s * Numerics.Q q r) * Numerics.G p q r s := by
    refine Finset.sum_congr rfl fun p hp => Finset.sum_congr rfl fun q hq => Finset.sum_congr rfl fun r hr =>
      Finset.sum_congr rfl fun s hs => ?_
    --> p : ℕ;  hp : p ∈ range 40;  q : ℕ;  hq : q ∈ range 40;  r : ℕ;  hr : r ∈ range 40;  s : ℕ
    --> hs : s ∈ range 40
    --> ⊢ ((Numerics.P p q + Numerics.Q p q) * (Numerics.P r s + Numerics.Q r s) - Numerics.P p s * Numerics.P q r - Numerics.Q p s * Numerics.Q q r) * (fun ρ σ => ∫ (y : Space) (z : Space), ρ y * σ z * (fun y z => 1 / ‖y - z‖) y z) (bas p * bas q) (bas r * bas s) = ((Numerics.P p q + Numerics.Q p q) * (Numerics.P r s + Numerics.Q r s) - Numerics.P p s * Numerics.P q r - Numerics.Q p s * Numerics.Q q r) * Numerics.G p q r s
    rw [g_eq (add_pos (hpos p (mem_range.1 hp)) (hpos q (mem_range.1 hq)))
      (add_pos (hpos r (mem_range.1 hr)) (hpos s (mem_range.1 hs)))]
  have hE : form LB.SL (occupy 12 6 (combine 40 bas Numerics.Ua) (combine 40 bas Numerics.Ub))
      (occupy 12 6 (combine 40 bas Numerics.Ua) (combine 40 bas Numerics.Ub)) = Numerics.E := by
    rw [hdens, zero_add, hA, hB]
    --> ⊢ ∑ p ∈ range 40, ∑ q ∈ range 40, (Numerics.P p q + Numerics.Q p q) * Numerics.H p q + (∑ p ∈ range 40, ∑ q ∈ range 40, ∑ r ∈ range 40, ∑ s ∈ range 40, ((Numerics.P p q + Numerics.Q p q) * (Numerics.P r s + Numerics.Q r s) - Numerics.P p s * Numerics.P q r - Numerics.Q p s * Numerics.Q q r) * Numerics.G p q r s) / 2 = Numerics.E
    unfold Numerics.E
    --> ⊢ … = ∑ p ∈ range 40, ∑ q ∈ range 40, (Numerics.P p q + Numerics.Q p q) * Numerics.H p q + (∑ p ∈ range 40, ∑ q ∈ range 40, ∑ r ∈ range 40, ∑ s ∈ range 40, ((Numerics.P p q + Numerics.Q p q) * (Numerics.P r s + Numerics.Q r s) - Numerics.P p s * Numerics.P q r - Numerics.Q p s * Numerics.Q q r) * Numerics.G p q r s) / 2
    ring
  have hadm : Admits LB.SL.Allowed (occupy 12 6 (combine 40 bas Numerics.Ua) (combine 40 bas Numerics.Ub)) :=
    Smoothable.admits (smoothable_pauli 6) hφT hφP
  have hen : LB.SL.energy (occupy 12 6 (combine 40 bas Numerics.Ua) (combine 40 bas Numerics.Ub)) ≤
      4.2451 * ∫ x, occupy 12 6 (combine 40 bas Numerics.Ua) (combine 40 bas Numerics.Ub) x ^ 2 := by
    rw [← form_self, hE, hφN]
    --> ⊢ Numerics.E ≤ 4.2451 * 1
    linarith [hF.2.2.2.1]
  exact LB.SL_regular.groundEnergy_le hadm (by rw [hφN]; norm_num) hen

end UB
end

-- Module Main
theorem Facts.Upper (h : _root_.Facts) : Upper.Facts :=
  ⟨h.1, h.2.1, h.2.2.1, h.2.2.2.1, trivial⟩
section
theorem main : Facts → Claim (3.5335) ∧ ¬Claim (4.2452) := fun h =>
  ⟨le_trans (by norm_num [LB.Rc, LB.Om]) LB.lower_ground,
   fun hU => absurd (le_trans hU (UB.upper_ground h.Upper)) (by norm_num)⟩
end
```
